# BSi¹⁶⁺: spin contact: bounds proved in Lean

## Problem

I want rigorous lower and upper bounds on the Fermi contact spin density in the lowest state of BSi¹⁶⁺ with its nuclei 0.9 bohr apart, among the states with 2 of the 3 spins up. That is the density of spin-up electrons less that of spin-down electrons at the boron nucleus at (0, 0, 0.663), in bohr⁻³. The Hamiltonian is the nonrelativistic Coulomb one, with fixed point nuclei, whose positions the Lean file below gives in bohr. If the lowest level is degenerate, I want the least value over its real wave functions.

## Result

The exact value is between -17897 and 29148.1.

## The claim in Lean 4

```lean
import Mathlib

open MeasureTheory

abbrev Space := EuclideanSpace ℝ (Fin 3)

/-- `N` quantum particles: their masses, their potential energy, and a condition on their wave function. -/
structure Particles (N : ℕ) where
  mass : Fin N → ℝ
  potential : (Fin N → Space) → ℝ
  Allowed : ((Fin N → Space) → ℝ) → Prop

def Particles.IsState {N : ℕ} (S : Particles N) (ψ : (Fin N → Space) → ℝ) : Prop :=
  ContDiff ℝ (⊤ : ℕ∞) ψ ∧ HasCompactSupport ψ ∧ S.Allowed ψ ∧ ∫ x, ψ x ^ 2 = 1

noncomputable def kinetic {N : ℕ} (mass : Fin N → ℝ) (ψ : (Fin N → Space) → ℝ)
    (x : Fin N → Space) : ℝ :=
  ∑ i, ∑ k, fderiv ℝ ψ x (Pi.single i (EuclideanSpace.single k 1)) ^ 2 / (2 * mass i)

noncomputable def Particles.energy {N : ℕ} (S : Particles N) (ψ : (Fin N → Space) → ℝ) : ℝ :=
  ∫ x, (kinetic S.mass ψ x + S.potential x * ψ x ^ 2)

noncomputable def Particles.groundEnergy {N : ℕ} (S : Particles N) : ℝ :=
  sInf (S.energy '' {ψ | S.IsState ψ})

/-- The Pauli principle for electrons, of which the first `up` have spin up and the rest spin down. -/
def Pauli {N : ℕ} (up : ℕ) (ψ : (Fin N → Space) → ℝ) : Prop :=
  ∀ i j : Fin N, i ≠ j → (i.val < up ↔ j.val < up) → ∀ x, ψ (x ∘ Equiv.swap i j) = -ψ x

/-- The Coulomb energy of electrons at `x`, among nuclei given as (charge, position). -/
noncomputable def coulomb {N : ℕ} (nuclei : List (ℝ × Space)) (x : Fin N → Space) : ℝ :=
  ∑ i, ((∑ j ∈ Finset.Iio i, 1 / ‖x i - x j‖) - (nuclei.map fun n => n.1 / ‖x i - n.2‖).sum)

/-- The Coulomb repulsion of the nuclei, with each pair counted once. -/
noncomputable def nuclearRepulsion : List (ℝ × Space) → ℝ
  | [] => 0
  | n :: rest => (rest.map fun m => n.1 * m.1 / ‖n.2 - m.2‖).sum + nuclearRepulsion rest

/-- `N` electrons, `up` of them with spin up, among fixed nuclei. -/
noncomputable def molecule (N up : ℕ) (nuclei : List (ℝ × Space)) : Particles N where
  mass _ := 1
  potential x := coulomb nuclei x + nuclearRepulsion nuclei
  Allowed := Pauli up

/-- The same particles, with a further condition on their wave function. -/
def Particles.restrict {N : ℕ} (S : Particles N) (P : ((Fin N → Space) → ℝ) → Prop) : Particles N :=
  { S with Allowed := fun ψ => S.Allowed ψ ∧ P ψ }

/-- The same particles, with `V` added to their potential energy. -/
def Particles.perturb {N : ℕ} (S : Particles N) (V : (Fin N → Space) → ℝ) : Particles N :=
  { S with potential := fun x => S.potential x + V x }

/-- The energy levels, by the min-max principle. They are counted from 0, with multiplicity. -/
noncomputable def Particles.level {N : ℕ} (S : Particles N) (k : ℕ) : ℝ :=
  sInf {E | ∃ ψ : Fin (k + 1) → (Fin N → Space) → ℝ, ∀ c : Fin (k + 1) → ℝ, ∑ a, c a ^ 2 = 1 →
    S.IsState (∑ a, c a • ψ a) ∧ S.energy (∑ a, c a • ψ a) ≤ E}

noncomputable def mean {N : ℕ} (f ψ : (Fin N → Space) → ℝ) : ℝ :=
  ∫ x, f x * ψ x ^ 2

/-- The value of `A` in the ground state, or its least value if there are several: the lower limit of
`A ψ` as the energy of `ψ` tends to the lowest. -/
noncomputable def Particles.groundValue {N : ℕ} (S : Particles N) (A : ((Fin N → Space) → ℝ) → ℝ) : ℝ :=
  sSup {a | ∃ ε > 0, ∀ ψ, S.IsState ψ → S.energy ψ ≤ S.groundEnergy + ε → a ≤ A ψ}

/-- The ground state's mean of a singular function, given as the limit of `f a` as `a` falls to 0. -/
noncomputable def Particles.singularMean {N : ℕ} (S : Particles N)
    (f : ℝ → (Fin N → Space) → ℝ) : ℝ :=
  Filter.liminf (fun a => S.groundValue (mean (f a))) (nhdsWithin 0 (Set.Ioi 0))

/-- As `a` falls to 0, `spike a ‖y‖` tends to Dirac's delta function in three dimensions. -/
noncomputable def spike (a r : ℝ) : ℝ :=
  3 * a ^ 2 / (4 * Real.pi * Real.sqrt (r ^ 2 + a ^ 2) ^ 5)

/-- The sum of `g` over the electrons with spin up, less its sum over those with spin down. -/
noncomputable def spinSum {N : ℕ} (up : ℕ) (g : Space → ℝ) (x : Fin N → Space) : ℝ :=
  ∑ i : Fin N, if i.val < up then g (x i) else -g (x i)

noncomputable def nuclei : List (ℝ × Space) :=
  [(14, !₂[0, 0, -0.237]), (5, !₂[0, 0, 0.663])]

noncomputable def quantity : ℝ :=
  (molecule 3 2 nuclei).singularMean fun a => spinSum 2 fun y => spike a ‖y - !₂[0, 0, 0.663]‖

def Claim (bound : ℝ) : Prop :=
  bound ≤ quantity
```

No numerical facts are assumed, so `Facts` below is just `True`.

## Proof

Comments that start with `-->` or `/->` are Lean's own output: what is new in the first goal and its hypotheses before the next tactic, apart from very long entries. In them, … is a subterm that hasn't changed since that goal or hypothesis was last shown.

```lean
noncomputable section
open Filter Topology
abbrev X := Fin 3 → Space
abbrev Sm (f:X→ℝ) := ContDiff ℝ (⊤:ℕ∞) f
def ee (j k:Fin 3):X := Pi.single j (EuclideanSpace.single k 1)
def D (f:X→ℝ) (j k:Fin 3) (x:X) := fderiv ℝ f x (ee j k)
def T (f:X→ℝ) (j:Fin 3) (x:X) := ∑ k, D f j k x^2
variable {f g p:X→ℝ} {a:ℝ} {j k:Fin 3} {y:X→Space}
lemma dc (h:Sm f) (j k) : Continuous (D f j k) := (h.continuous_fderiv (by simp)).clm_apply continuous_const
lemma dl (h:Sm f) (j k x) : HasDerivAt (fun t:ℝ=>f (x+t•ee j k)) (D f j k x) 0 :=
 (h.differentiable (by simp) x).hasFDerivAt.hasLineDerivAt _
lemma dm (h:Sm f) (i:Sm g) (j k x) : D (fun x=>f x*g x) j k x=D f j k x*g x+f x*D g j k x := by
 simpa using (dl (h.mul i) j k x).unique ((dl h j k x).mul (dl i j k x))
structure Te (p:X→ℝ):Prop where
 s:Sm p
 c:HasCompactSupport p
lemma Te.i (h:Te p) (c:Continuous f) : Integrable fun x=>f x*p x :=
 (c.mul h.s.continuous).integrable_of_hasCompactSupport h.c.mul_left
lemma Te.aa (h:Te p) (c:Continuous f) : Integrable fun x=>f x*p x^2 := by
 simpa [sq,mul_assoc] using h.i (c.mul h.s.continuous)
lemma Te.d (h:Te p) (c:Continuous f) (j k) : Integrable fun x=>f x*D p j k x :=
 (c.mul (dc h.s j k)).integrable_of_hasCompactSupport (h.c.fderiv_apply ℝ _).mul_left
lemma Te.t (h:Te p) (c:Continuous f) (j) : Integrable fun x=>f x*T p j x := by
 simpa [T,Finset.mul_sum,sq,mul_assoc] using integrable_finset_sum Finset.univ fun k _=>h.d (c.mul (dc h.s j k)) j k
def I (f:X→ℝ) (v:ℝ) := Integrable f ∧ ∫ x,f x=v
lemma ii (h:Integrable f) : I f (∫ x,f x) := ⟨h,rfl⟩
lemma I.add {b} (h:I f a) (i:I g b) : I (fun x=>f x+g x) (a+b) := ⟨h.1.add i.1,by rw [integral_add h.1 i.1,h.2,i.2]⟩
lemma I.m (h:I f a) (c:ℝ) : I (fun x=>c*f x) (c*a) := ⟨h.1.const_mul c,by rw [integral_const_mul,h.2]⟩
lemma I.le {b} (h:I f a) (i:I g b) (l:∀x,f x≤g x) : a≤b := h.2 ▸ i.2 ▸ integral_mono h.1 i.1 l
lemma isum {f:Fin 3→X→ℝ} {v:Fin 3→ℝ} (h:∀i,I (f i) (v i)) : I (fun x=>∑i,f i x) (∑i,v i) := by
 simpa only [Fin.sum_univ_three] using ((h 0).add (h 1)).add (h 2)
lemma Te.A (h:Te p) (c:Continuous f) : I (fun x=>f x*p x^2) (mean f p) := ii (h.aa c)
lemma Te.K (h:Te p) (j) : I (T p j) (∫x,T p j x) := ii (by simpa using h.t (continuous_const (y:=1)) j)
lemma ibp (h:Te p) (s:Sm f) (j k) : I (fun x=>D f j k x*p x^2+2*f x*p x*D p j k x) 0 := by
 have m:=s.mul h.s
 --> m : ContDiff ℝ ↑⊤ fun x => f x * p x
 have A:=h.i (dc m j k)
 --> A : Integrable (fun x => D (fun x => f x * p x) j k x * p x) volume
 have B:=h.d m.continuous j k
 --> B : Integrable (fun x => f x * p x * D p j k x) volume
 have e: ∫x,f x*p x*D p j k x = -∫x,D (fun x=>f x*p x) j k x*p x :=
  integral_mul_fderiv_eq_neg_fderiv_mul_of_integrable A B (h.i m.continuous) (fun x _=>m.differentiable (by simp) x) (fun x _=>h.s.differentiable (by simp) x)
 convert (ii A).add (ii B) using 1
 --> ⊢ … = fun x => D (fun x => f x * p x) j k x * p x + f x * p x * D p j k x
 · ext x;rw [dm s h.s];/-> x : X  ⊢ … = (D f j k x * p x + f x * D p j k x) * p x + f x * p x * D p j k x -/ ring
 --> ⊢ 0 = (∫ (x : X), D (fun x => f x * p x) j k x * p x) + ∫ (x : X), f x * p x * D p j k x
 · linarith
def u (a:ℝ) (y:X→Space) (x:X) := (√(‖y x‖^2+a^2))⁻¹
lemma u0 (a y x) : 0≤u a y x := by unfold u;positivity
lemma ns (v:Space) : ‖v‖^2=∑k,v k^2 := by simp [EuclideanSpace.norm_sq_eq]
lemma ue (h:0<a) (y x) : u a y x^2*(∑k,y x k^2+a^2)=1 := by
 rw [←ns,u,inv_pow,Real.sq_sqrt (by positivity)];/-> ⊢ (‖y x‖ ^ 2 + a ^ 2)⁻¹ * (‖y x‖ ^ 2 + a ^ 2) = 1 -/ field_simp
lemma u1 (h:0<a) (y x) : u a y x^2*(∑k,y x k^2)≤1 := by nlinarith [ue h y x,sq_nonneg (u a y x*a)]
structure Y (j:Fin 3) (y:X→Space):Prop where
 s:ContDiff ℝ (⊤:ℕ∞) y
 e:∀x k (t:ℝ),y (x+t•ee j k)=y x+t•EuclideanSpace.single k 1
lemma Y.us (h:Y j y) (ha:0<a) : Sm (u a y) :=
 (((h.s.norm_sq ℝ).add contDiff_const).sqrt fun x=>by positivity).inv fun x=>by positivity
lemma Y.ks (h:Y j y) (k) : Sm fun x=>y x k := contDiff_euclidean.1 h.s k
lemma Y.dk (h:Y j y) (k x) : D (fun x=>y x k) j k x=1 := by
 apply (dl (h.ks k) j k x).unique
 --> ⊢ HasDerivAt (fun t => (y (x + t • ee j k)).ofLp k) 1 0
 simpa [h.e] using (hasDerivAt_id' (0:ℝ)).const_add (y x k)
lemma Y.du (h:Y j y) (ha:0<a) (k x) : D (u a y) j k x= -(u a y x^3*y x k) := by
 have A:=((((hasDerivAt_id' (0:ℝ)).smul_const (EuclideanSpace.single k (1:ℝ))).const_add (y x)).norm_sq.add_const (a^2))
 --> A : HasDerivAt (fun x_1 => ‖y x + x_1 • EuclideanSpace.single k 1‖ ^ 2 + a ^ 2) (2 * inner ℝ (y x + 0 • EuclideanSpace.single k 1) (1 • EuclideanSpace.single k 1)) 0
 have B:=(A.sqrt (by positivity)).inv (by positivity)
 --> B : HasDerivAt (fun y_1 => √(‖y x + y_1 • EuclideanSpace.single k 1‖ ^ 2 + a ^ 2))⁻¹ (-(2 * inner ℝ (y x + 0 • EuclideanSpace.single k 1) (1 • EuclideanSpace.single k 1) / (2 * √(‖y x + 0 • EuclideanSpace.single k 1‖ ^ 2 + a ^ 2))) / √(‖y x + 0 • EuclideanSpace.single k 1‖ ^ 2 + a ^ 2) ^ 2) 0
 have C:=dl (h.us ha) j k x
 --> C : HasDerivAt (fun t => u a y (x + t • ee j k)) (D (u a y) j k x) 0
 simp only [u,h.e] at C
 --> C : HasDerivAt (fun t => (√(‖y x + t • EuclideanSpace.single k 1‖ ^ 2 + a ^ 2))⁻¹) (D (u a y) j k x) 0
 rw [C.unique B]
 --> ⊢ -(2 * inner ℝ (y x + 0 • EuclideanSpace.single k 1) (1 • EuclideanSpace.single k 1) / (2 * √(‖y x + 0 • EuclideanSpace.single k 1‖ ^ 2 + a ^ 2))) / √(‖y x + 0 • EuclideanSpace.single k 1‖ ^ 2 + a ^ 2) ^ 2 = -(u a y x ^ 3 * (y x).ofLp k)
 simp [u,EuclideanSpace.inner_single_right]
 --> ⊢ -(2 * (y x).ofLp k / (2 * √(‖y x‖ ^ 2 + a ^ 2))) / √(‖y x‖ ^ 2 + a ^ 2) ^ 2 = -((√(‖y x‖ ^ 2 + a ^ 2) ^ 3)⁻¹ * (y x).ofLp k)
 field_simp
lemma L (h:Te p) (Y:Y j y) (ha:0<a) (s:Sm f) (f0:∀x,0≤f x) (c:Continuous g)
 (G:∀x,-(∑k,D f j k x*(u a y x*y x k))≤g x) (l:ℝ) (hl:0<l) :
 2*mean (fun x=>f x*u a y x) p≤ mean g p+l*mean f p+l⁻¹*∫x,f x*T p j x := by
 have U:=Y.us ha
 --> U : Sm (u a y)
 have Z:=((h.A (s.mul U).continuous).m 2).add ((isum fun k=>ibp h (s.mul (U.mul (Y.ks k))) j k).m (-1))
 --> Z : I (fun x => 2 * (f x * u a y x * p x ^ 2) + -1 * ∑ i, (D (fun x => f x * (u a y x * (y x).ofLp i)) j i x * p x ^ 2 + 2 * (f x * (u a y x * (y x).ofLp i)) * p x * D p j i x)) (2 * mean (fun x => f x * u a y x) p + -1 * ∑ i, 0)
 simp only [Finset.sum_const_zero,mul_zero,add_zero] at Z
 --> Z : I (fun x => 2 * (f x * u a y x * p x ^ 2) + -1 * ∑ x_1, (D (fun x => f x * (u a y x * (y x).ofLp x_1)) j x_1 x * p x ^ 2 + 2 * (f x * (u a y x * (y x).ofLp x_1)) * p x * D p j x_1 x)) (2 * mean (fun x => f x * u a y x) p)
 apply Z.le (((h.A c).add ((h.A s.continuous).m l)).add ((ii (h.t s.continuous j)).m _))
 --> ⊢ ∀ (x : X), 2 * (f x * u a y x * p x ^ 2) + -1 * ∑ x_1, (D (fun x => f x * (u a y x * (y x).ofLp x_1)) j x_1 x * p x ^ 2 + 2 * (f x * (u a y x * (y x).ofLp x_1)) * p x * D p j x_1 x) ≤ g x * p x ^ 2 + l * (f x * p x ^ 2) + l⁻¹ * (f x * T p j x)
 intro x
 --> x : X
 simp only [dm s (U.mul (Y.ks _)),dm U (Y.ks _),Y.dk,Y.du ha,T]
 --> ⊢ 2 * (f x * u a y x * p x ^ 2) + -1 * ∑ x_1, ((D f j x_1 x * (u a y x * (y x).ofLp x_1) + f x * (-(u a y x ^ 3 * (y x).ofLp x_1) * (y x).ofLp x_1 + u a y x * 1)) * p x ^ 2 + …) ≤ g x * p x ^ 2 + l * (f x * p x ^ 2) + l⁻¹ * (f x * ∑ k, D p j k x ^ 2)
 have F:=f0 x
 --> F : 0 ≤ f x
 have V:=u0 a y x
 --> V : 0 ≤ u a y x
 have A:=mul_le_mul_of_nonneg_right (G x) (sq_nonneg (p x))
 --> A : (-∑ k, D f j k x * (u a y x * (y x).ofLp k)) * p x ^ 2 ≤ g x * p x ^ 2
 have B:=mul_le_mul_of_nonneg_right (u1 ha y x) (show 0≤f x*p x^2*(l+u a y x) by positivity)
 --> B : (u a y x ^ 2 * ∑ k, (y x).ofLp k ^ 2) * (f x * p x ^ 2 * (l + u a y x)) ≤ 1 * (f x * p x ^ 2 * (l + u a y x))
 have C (v d:ℝ):0≤f x*(l*v^2-2*v*d+l⁻¹*d^2) := by
  rw [show l*v^2-2*v*d+l⁻¹*d^2=(l*v-d)^2/l by field_simp;ring];/-> ⊢ 0 ≤ f x * ((l * v - d) ^ 2 / l) -/ positivity
 have E:=fun k=>C (-(u a y x*y x k*p x)) (D p j k x)
 --> E : ∀ (k : Fin 3), 0 ≤ f x * (l * (-(u a y x * (y x).ofLp k * p x)) ^ 2 - 2 * -(u a y x * (y x).ofLp k * p x) * D p j k x + l⁻¹ * D p j k x ^ 2)
 simp only [Fin.sum_univ_three] at *
 --> G : ∀ (x : X), -(D f j 0 x * (u a y x * (y x).ofLp 0) + D f j 1 x * (u a y x * (y x).ofLp 1) + D f j 2 x * (u a y x * (y x).ofLp 2)) ≤ g x
 --> Z : I (fun x => 2 * (f x * u a y x * p x ^ 2) + -1 * (D (fun x => f x * (u a y x * (y x).ofLp 0)) j 0 x * p x ^ 2 + 2 * (f x * (u a y x * (y x).ofLp 0)) * p x * D p j 0 x + (D (fun x => f x * (u a y x * (y x).ofLp 1)) j 1 x * p x ^ 2 + 2 * (f x * (u a y x * (y x).ofLp 1)) * p x * D p j 1 x) + (D (fun x => f x * (u a y x * (y x).ofLp 2)) j 2 x * p x ^ 2 + 2 * (f x * (u a y x * (y x).ofLp 2)) * p x * D p j 2 x))) …
 --> A : -(D f j 0 x * (u a y x * (y x).ofLp 0) + D f j 1 x * (u a y x * (y x).ofLp 1) + D f j 2 x * (u a y x * (y x).ofLp 2)) * p x ^ 2 ≤ g x * p x ^ 2
 --> B : u a y x ^ 2 * ((y x).ofLp 0 ^ 2 + (y x).ofLp 1 ^ 2 + (y x).ofLp 2 ^ 2) * (f x * p x ^ 2 * (l + u a y x)) ≤ 1 * (f x * p x ^ 2 * (l + u a y x))
 --> ⊢ (long)
 linarith [E 0,E 1,E 2]
lemma fat (h:Te p) (Y:Y j y) (s:Sm f) (f0:∀x,0≤f x) {C:ℝ}
 (H:∀a>0,2*mean (fun x=>f x*u a y x) p≤C) : ∃v,I (fun x=>f x*‖y x‖⁻¹*p x^2) v ∧ 2*v≤C := by
 have n (a x):0≤f x*u a y x*p x^2 := mul_nonneg (mul_nonneg (f0 x) (u0 ..)) (sq_nonneg _)
 have C0:0≤C/2 := by have:=H 1 one_pos;have z:0≤ mean (fun x=>f x*u 1 y x) p:=integral_nonneg (n 1);/-> this : 2 * mean (fun x => f x * u 1 y x) p ≤ C -/ linarith
 have c1:=s.continuous;have c2:=h.s.continuous;have c3:=Y.s.continuous
 --> c1 : Continuous f;  c2 : Continuous p;  c3 : Continuous y
 have m:Measurable fun x=>f x*‖y x‖⁻¹*p x^2 := by fun_prop
 have z:0≤ᵐ[volume] fun x=>f x*‖y x‖⁻¹*p x^2 := .of_forall fun x=>by have:=f0 x;dsimp;/-> x : X;  this : 0 ≤ f x  ⊢ 0 ≤ f x * ‖y x‖⁻¹ * p x ^ 2 -/ positivity
 let F (n:ℕ) x:=ENNReal.ofReal (f x*u (1/(n+1)) y x*p x^2)
 have B:∫⁻x,ENNReal.ofReal (f x*‖y x‖⁻¹*p x^2)≤ENNReal.ofReal (C/2) := by
  refine le_trans (lintegral_mono fun x=>?_) ((lintegral_liminf_le (u:=atTop) (f:=F) fun n=>by unfold F u;fun_prop).trans ?_)
  --> x : X  ⊢ ENNReal.ofReal (f x * ‖y x‖⁻¹ * p x ^ 2) ≤ liminf (fun i => F i x) atTop
  · by_cases e:y x=0
    --> e : y x = 0
    · simp [e]
    --> e : ¬y x = 0
    have t:=(((tendsto_one_div_add_atTop_nhds_zero_nat (𝕜:=ℝ)).pow 2).const_add (‖y x‖^2)).sqrt.inv₀ (by simpa using e)
    --> t : Tendsto (fun x_1 => (√(‖y x‖ ^ 2 + (1 / (↑x_1 + 1)) ^ 2))⁻¹) atTop (𝓝 (√(‖y x‖ ^ 2 + 0 ^ 2))⁻¹)
    simpa [F,u] using (ENNReal.tendsto_ofReal ((t.const_mul (f x)).mul_const (p x^2))).liminf_eq.ge
  --> ⊢ liminf (fun i => ∫⁻ (a : X), F i a) atTop ≤ ENNReal.ofReal (C / 2)
  · refine liminf_le_of_frequently_le' (.of_forall fun k=>?_)
    --> k : ℕ  ⊢ ∫⁻ (a : X), F k a ≤ ENNReal.ofReal (C / 2)
    have q:(0:ℝ)<1/(k+1):=by positivity
    have i:=h.A (s.mul (Y.us q)).continuous
    --> i : I (fun x => f x * u (1 / (↑k + 1)) y x * p x ^ 2) (mean (fun x => f x * u (1 / (↑k + 1)) y x) p)
    unfold F
    --> ⊢ ∫⁻ (a : X), ENNReal.ofReal (f a * u (1 / (↑k + 1)) y a * p a ^ 2) ≤ ENNReal.ofReal (C / 2)
    rw [←ofReal_integral_eq_lintegral_ofReal i.1 (.of_forall (n _)),i.2]
    --> ⊢ ENNReal.ofReal (mean (fun x => f x * u (1 / (↑k + 1)) y x) p) ≤ ENNReal.ofReal (C / 2)
    exact ENNReal.ofReal_le_ofReal (by linarith [H _ q])
 have i:Integrable _ volume:=⟨m.aestronglyMeasurable,(hasFiniteIntegral_iff_ofReal z).2 (B.trans_lt ENNReal.ofReal_lt_top)⟩
 --> i : Integrable (fun x => f x * ‖y x‖⁻¹ * p x ^ 2) volume
 rw [←ofReal_integral_eq_lintegral_ofReal i z,ENNReal.ofReal_le_ofReal_iff C0] at B
 --> B : ∫ (x : X), f x * ‖y x‖⁻¹ * p x ^ 2 ≤ C / 2
 exact ⟨_,ii i,by linarith⟩
lemma L1 (h:Te p) (Y:Y j y) (ha:0<a) : 2*mean (u a y) p≤19*(∫x,p x^2)+19⁻¹*∫x,T p j x := by
 simpa [mean] using L (f:=fun _=>1) (g:=fun _=>0) h Y ha contDiff_const (by simp) continuous_const (by simp [D]) 19 (by simp)
lemma C1 (h:Te p) (Y:Y j y) : ∃v,I (fun x=>‖y x‖⁻¹*p x^2) v ∧ 2*v≤19*(∫x,p x^2)+19⁻¹*∫x,T p j x := by
 simpa only [one_mul] using fat (f:=fun _=>1) (C:=19*(∫x,p x^2)+19⁻¹*∫x,T p j x) h Y contDiff_const (by simp) fun a ha=>by simpa using L1 h Y ha
def yy (R:Space) (j:Fin 3) (x:X):=x j-R
lemma YY (R j):Y j (yy R j) := ⟨by unfold yy;fun_prop,by intros;simp [yy,ee];abel⟩
def RB:Space:=!₂[0,0,0.663]
def RS:Space:=!₂[0,0,-0.237]
abbrev U (a j):=u a (yy RB j)
lemma dz {i} (n:i≠j) (ha:0<a) (k x):D (U a i) j k x=0 := by
 apply (dl ((YY RB i).us ha) j k x).unique
 --> ⊢ HasDerivAt (fun t => u a (yy RB i) (x + t • ee j k)) 0 0
 simpa [u,yy,ee,n] using hasDerivAt_const (0:ℝ) (u a (yy RB i) x)
lemma C2 (h:Te p) (ha:0<a) (R i j):∃v,I (fun x=>U a i x*‖yy R j x‖⁻¹*p x^2) v ∧ 2*v≤(if i=j then 76 else 19)*mean (U a i) p+19⁻¹*∫x,U a i x*T p j x := by
 have s:=(YY RB i).us ha
 --> s : Sm (u a (yy RB i))
 refine fat h (YY R j) s (u0 _ _) fun b hb=>?_
 --> b : ℝ;  hb : b > 0  ⊢ 2 * mean (fun x => u a (yy RB i) x * u b (yy R j) x) p ≤ …
 split_ifs with e
 --> e : i = j  ⊢ … ≤ 76 * mean (U a i) p + 19⁻¹ * ∫ (x : X), U a i x * T p j x
 · subst e
   --> ⊢ 2 * mean (fun x => u a (yy RB i) x * u b (yy R i) x) p ≤ 76 * mean (U a i) p + 19⁻¹ * ∫ (x : X), U a i x * T p i x
   have A (R b) (hb:0<b):=L h (YY R i) hb s (u0 _ _) (s.mul s).continuous (fun x=>by
    --> hb✝ : b✝ > 0;  hb : 0 < b;  x : X
    --> ⊢ -∑ k, D (u a (yy RB i)) i k x * (u b (yy R i) x * (yy R i x).ofLp k) ≤ u a (yy RB i) x * u a (yy RB i) x
    have q: ∑k,(U a i x*yy RB i x k)*(u b (yy R i) x*yy R i x k)≤1 := by
     have A:=u1 ha (yy RB i) x;have B:=u1 hb (yy R i) x
     --> A : u a (yy RB i) x ^ 2 * ∑ k, (yy RB i x).ofLp k ^ 2 ≤ 1
     --> B : u b (yy R i) x ^ 2 * ∑ k, (yy R i x).ofLp k ^ 2 ≤ 1
     have C:=fun k=>sq_nonneg (U a i x*yy RB i x k-u b (yy R i) x*yy R i x k)
     --> C : ∀ (k : Fin 3), 0 ≤ (U a i x * (yy RB i x).ofLp k - u b (yy R i) x * (yy R i x).ofLp k) ^ 2
     simp only [Fin.sum_univ_three,U] at *
     --> C : ∀ (k : Fin 3), 0 ≤ (u a (yy RB i) x * (yy RB i x).ofLp k - u b (yy R i) x * (yy R i x).ofLp k) ^ 2
     --> A : u a (yy RB i) x ^ 2 * ((yy RB i x).ofLp 0 ^ 2 + (yy RB i x).ofLp 1 ^ 2 + (yy RB i x).ofLp 2 ^ 2) ≤ 1
     --> B : u b (yy R i) x ^ 2 * ((yy R i x).ofLp 0 ^ 2 + (yy R i x).ofLp 1 ^ 2 + (yy R i x).ofLp 2 ^ 2) ≤ 1
     --> ⊢ u a (yy RB i) x * (yy RB i x).ofLp 0 * (u b (yy R i) x * (yy R i x).ofLp 0) + u a (yy RB i) x * (yy RB i x).ofLp 1 * (u b (yy R i) x * (yy R i x).ofLp 1) + u a (yy RB i) x * (yy RB i x).ofLp 2 * (u b (yy R i) x * (yy R i x).ofLp 2) ≤ 1
     linarith [C 0,C 1,C 2]
    have r:=mul_le_mul_of_nonneg_right q (sq_nonneg (U a i x))
    --> r : (∑ k, U a i x * (yy RB i x).ofLp k * (u b (yy R i) x * (yy R i x).ofLp k)) * U a i x ^ 2 ≤ 1 * U a i x ^ 2
    simp only [(YY RB i).du ha,Fin.sum_univ_three,U] at r ⊢
    --> r : (u a (yy RB i) x * (yy RB i x).ofLp 0 * (u b (yy R i) x * (yy R i x).ofLp 0) + u a (yy RB i) x * (yy RB i x).ofLp 1 * (u b (yy R i) x * (yy R i x).ofLp 1) + u a (yy RB i) x * (yy RB i x).ofLp 2 * (u b (yy R i) x * (yy R i x).ofLp 2)) * u a (yy RB i) x ^ 2 ≤ 1 * u a (yy RB i) x ^ 2
    --> ⊢ -(-(u a (yy RB i) x ^ 3 * (yy RB i x).ofLp 0) * (u b (yy R i) x * (yy R i x).ofLp 0) + -(u a (yy RB i) x ^ 3 * (yy RB i x).ofLp 1) * (u b (yy R i) x * (yy R i x).ofLp 1) + -(u a (yy RB i) x ^ 3 * (yy RB i x).ofLp 2) * (u b (yy R i) x * (yy R i x).ofLp 2)) ≤ u a (yy RB i) x * u a (yy RB i) x
    linarith) 38 (by simp)
   --> A : ∀ (R : Space) (b : ℝ), 0 < b → 2 * mean (fun x => u a (yy RB i) x * u b (yy R i) x) p ≤ mean (fun x => u a (yy RB i) x * u a (yy RB i) x) p + 38 * mean (u a (yy RB i)) p + 38⁻¹ * ∫ (x : X), u a (yy RB i) x * T p i x
   unfold U;/-> ⊢ … ≤ 76 * mean (u a (yy RB i)) p + 19⁻¹ * ∫ (x : X), u a (yy RB i) x * T p i x -/ linarith [A R b hb,A RB a ha]
 --> e : ¬i = j  ⊢ … ≤ 19 * mean (U a i) p + 19⁻¹ * ∫ (x : X), U a i x * T p j x
 · simpa [mean] using L (f:=U a i) (g:=fun _=>0) h (YY R j) hb s (u0 _ _) continuous_const (by simp [dz e ha]) 19 (by simp)
def rep (x:X):=‖x 1-x 0‖⁻¹+‖x 2-x 0‖⁻¹+‖x 2-x 1‖⁻¹
def att (x:X):=∑j,(14*‖yy RS j x‖⁻¹+5*‖yy RB j x‖⁻¹)
def K (p:X→ℝ):=∑j,∫x,T p j x
abbrev M:=molecule 3 2 nuclei
def E0:=M.groundEnergy-nuclearRepulsion nuclei
def H (p:X→ℝ):=2⁻¹*K p+mean rep p+ -1*mean att p
lemma r0 (x):0≤rep x:=by unfold rep;positivity
lemma R0 (p):0≤ mean rep p:=integral_nonneg fun x=>mul_nonneg (r0 x) (sq_nonneg _)
lemma K0 (p):0≤K p:=by unfold K T;/-> ⊢ 0 ≤ ∑ j, ∫ (x : X), ∑ k, D p j k x ^ 2 -/ positivity
lemma I.c (h:I f a) (e:∀x,f x=g x):I g a:=funext e ▸ h
lemma Te.r (h:Te p):I (fun x=>rep x*p x^2) (mean rep p) := by
 have A (i j:Fin 3) (n:j≠i):=(C1 (j:=i) (y:=fun x=>x i-x j) h ⟨by fun_prop,by intros;simp [ee,n];abel⟩).choose_spec.1
 --> A : ∀ (i j : Fin 3) (n : j ≠ i), I (fun x => ‖x i - x j‖⁻¹ * p x ^ 2) ⋯.choose
 exact ii ((((A 1 0 (by decide)).add (A 2 0 (by decide))).add (A 2 1 (by decide))).c fun x=>by unfold rep;ring).1
lemma Te.v (h:Te p):I (fun x=>att x*p x^2) (mean att p) ∧ 2*mean att p≤1083*(∫x,p x^2)+_root_.K p := by
 choose v A B using fun R j=>C1 h (YY R j)
 --> v : Space → Fin 3 → ℝ;  A : ∀ (R : Space) (j : Fin 3), I (fun x => ‖yy R j x‖⁻¹ * p x ^ 2) (v R j)
 --> B : ∀ (R : Space) (j : Fin 3), 2 * v R j ≤ (19 * ∫ (x : X), p x ^ 2) + 19⁻¹ * ∫ (x : X), T p j x
 have i:=(isum fun j=>((A RS j).m 14).add ((A RB j).m 5)).c (g:=fun x=>att x*p x^2) fun x=>by simp only [att,Fin.sum_univ_three];/-> x : X  ⊢ 14 * (‖yy RS 0 x‖⁻¹ * p x ^ 2) + 5 * (‖yy RB 0 x‖⁻¹ * p x ^ 2) + (14 * (‖yy RS 1 x‖⁻¹ * p x ^ 2) + 5 * (‖yy RB 1 x‖⁻¹ * p x ^ 2)) + (14 * (‖yy RS 2 x‖⁻¹ * p x ^ 2) + 5 * (‖yy RB 2 x‖⁻¹ * p x ^ 2)) = (14 * ‖yy RS 0 x‖⁻¹ + 5 * ‖yy RB 0 x‖⁻¹ + (14 * ‖yy RS 1 x‖⁻¹ + 5 * ‖yy RB 1 x‖⁻¹) + (14 * ‖yy RS 2 x‖⁻¹ + 5 * ‖yy RB 2 x‖⁻¹)) * p x ^ 2 -/ ring
 --> i : I (fun x => att x * p x ^ 2) (∑ i, (14 * v RS i + 5 * v RB i))
 refine ⟨ii i.1,?_⟩
 --> ⊢ 2 * mean att p ≤ (1083 * ∫ (x : X), p x ^ 2) + _root_.K p
 rw [mean,i.2];simp only [_root_.K,Fin.sum_univ_three]
 --> ⊢ 2 * (14 * v RS 0 + 5 * v RB 0 + (14 * v RS 1 + 5 * v RB 1) + (14 * v RS 2 + 5 * v RB 2)) ≤ (1083 * ∫ (x : X), p x ^ 2) + (((∫ (x : X), T p 0 x) + ∫ (x : X), T p 1 x) + ∫ (x : X), T p 2 x)
 linarith [B RS 0,B RS 1,B RS 2,B RB 0,B RB 1,B RB 2]
lemma Te.h (h:Te p):I (fun x=>2⁻¹*(∑j,T p j x)+rep x*p x^2+ -1*(att x*p x^2)) (H p) := (((isum h.K).m _).add h.r).add (h.v.1.m _)
lemma Te.n (h:Te p):I (fun x=>p x^2) (∫x,p x^2):=ii (by simpa [sq] using h.i h.s.continuous)
lemma te (h:M.IsState p):Te p:=⟨h.1,h.2.1⟩
lemma en (h:M.IsState p):M.energy p=H p+nuclearRepulsion nuclei := by
 have A:=(te h).h.add ((te h).n.m (nuclearRepulsion nuclei))
 --> A : I (fun x => 2⁻¹ * ∑ j, T p j x + rep x * p x ^ 2 + -1 * (att x * p x ^ 2) + nuclearRepulsion nuclei * p x ^ 2) (H p + nuclearRepulsion nuclei * ∫ (x : X), p x ^ 2)
 rw [h.2.2.2,mul_one] at A
 --> A : I … (H p + nuclearRepulsion nuclei)
 refine (A.c fun x=>?_).2
 --> x : X
 --> ⊢ 2⁻¹ * ∑ j, T p j x + rep x * p x ^ 2 + -1 * (att x * p x ^ 2) + nuclearRepulsion nuclei * p x ^ 2 = kinetic M.mass p x + M.potential x * p x ^ 2
 have c:coulomb nuclei x=rep x-att x := by
  simp [coulomb,Fin.sum_univ_three,nuclei,rep,att,yy,RS,RB,show Finset.Iio (0:Fin 3)=∅ by decide,show Finset.Iio (1:Fin 3)={0} by decide,show Finset.Iio (2:Fin 3)={0,1} by decide];ring
 simp only [M,molecule,c,kinetic,T,D,ee,Fin.sum_univ_three];ring
lemma ge (h:M.IsState p):E0≤H p := by
 have:M.groundEnergy≤M.energy p:=csInf_le ⟨-600+nuclearRepulsion nuclei,by
  --> ⊢ -600 + nuclearRepulsion nuclei ∈ lowerBounds (M.energy '' {ψ | M.IsState ψ})
  rintro _ ⟨q,s,rfl⟩;have z:=en (p:=q) s;unfold H at z;linarith [z,(te s).v.2,s.2.2.2,R0 q]⟩ ⟨p,h,rfl⟩
 unfold E0;/-> ⊢ M.groundEnergy - nuclearRepulsion nuclei ≤ H p -/ linarith [en h]
lemma Te.mul (h:Te p) (s:Sm f):Te fun x=>f x*p x:=⟨s.mul h.s,h.c.mul_left⟩
lemma nor (h:Te p) (P:Pauli 2 p) (n:∃x,p x≠0):(∃q,M.IsState q) ∧ E0*(∫x,p x^2)≤H p := by
 obtain ⟨x,n⟩:=n
 --> x : X;  n : p x ≠ 0
 have N:0<∫x,p x^2:=integral_pos_of_integrable_nonneg_nonzero (x:=x) (h.s.continuous.pow 2) h.n.1 (fun x=>sq_nonneg _) (by simpa)
 obtain ⟨c,e⟩:∃c:ℝ,c^2*(∫x,p x^2)=1:=⟨(√(∫x,p x^2))⁻¹,by rw [inv_pow,Real.sq_sqrt N.le];/-> ⊢ (∫ (x : X), p x ^ 2)⁻¹ * ∫ (x : X), p x ^ 2 = 1 -/ field_simp⟩
 have t:=h.mul (contDiff_const (c:=c))
 --> t : Te fun x => c * p x
 have s:M.IsState fun x=>c*p x:=⟨t.s,t.c,fun i j a b x=>by simp [P i j a b x],by simpa only [mul_pow,integral_const_mul]⟩
 have z:H (fun x=>c*p x)≤c^2*H p:=t.h.le (h.h.m _) fun x=>by
  --> n : p x✝ ≠ 0
  --> ⊢ 2⁻¹ * ∑ j, T (fun x => c * p x) j x + rep x * (c * p x) ^ 2 + -1 * (att x * (c * p x) ^ 2) ≤ c ^ 2 * (2⁻¹ * ∑ j, T p j x + rep x * p x ^ 2 + -1 * (att x * p x ^ 2))
  simp only [T,dm contDiff_const h.s,Fin.sum_univ_three,show ∀j k,D (fun _=>c) j k x=0 by simp [D]];linarith
 refine ⟨⟨_,s⟩,(mul_le_mul_of_nonneg_right ((ge s).trans z) N.le).trans_eq ?_⟩
 --> ⊢ c ^ 2 * H p * ∫ (x : X), p x ^ 2 = H p
 linear_combination H p*e
lemma vari (h:Te p) (P:Pauli 2 p):E0*(∫x,p x^2)≤H p := by
 by_cases n:∃x,p x≠0
 --> n : ∃ x, p x ≠ 0
 · exact (nor h P n).2
 --> n : ¬∃ x, p x ≠ 0
 obtain rfl:p=fun _=>0:=funext (by simpa using n)
 --> h : Te fun x => 0;  P : Pauli 2 fun x => 0;  n : ¬∃ x, (fun x => 0) x ≠ 0
 --> ⊢ E0 * ∫ (x : X), (fun x => 0) x ^ 2 ≤ H fun x => 0
 simp [H,K,T,D,mean]
lemma sw {i j:Fin 3}:i≠j→(i.val<2↔j.val<2)→Equiv.swap i j=Equiv.swap 0 1:=by revert i j;/-> ⊢ ∀ {i j : Fin 3}, i ≠ j → (↑i < 2 ↔ ↑j < 2) → Equiv.swap i j = Equiv.swap 0 1 -/ decide
lemma ex:∃q,M.IsState q := …  -- left out, as it's proved elsewhere
lemma sc (h:M.IsState p) (a:ℝ) (ha:0<a):E0≤a^2/2*K p+a*mean rep p := by
 have t:=te h
 --> t : Te p
 have q:Te fun x=>p (a•x):=⟨t.s.comp (contDiff_const_smul a),t.c.comp_smul ha.ne'⟩
 have v:=vari q fun i j m n x=>h.2.2.1 i j m n (a•x)
 --> v : E0 * ∫ (x : X), p (a • x) ^ 2 ≤ H fun x => p (a • x)
 obtain ⟨c,c0,C⟩:∃c>0,∀f:X→ℝ,∫x,f (a•x)=c*∫x,f x:=⟨|(a^Module.finrank ℝ X)⁻¹|,by positivity,fun f=>Measure.integral_comp_smul volume f a⟩
 have d (j k x):D (fun x=>p (a•x)) j k x=a*D p j k (a•x):=by simp [D,fderiv_comp_smul]
 have J {f v} (i:I f v):I (fun x=>f (a•x)) (c*v):=⟨i.1.comp_smul ha.ne',by rw [C,i.2]⟩
 have e:=q.h.le (J (((isum t.K).m (a^2/2)).add (t.r.m a))) fun x=>by
  --> x : X
  --> ⊢ 2⁻¹ * ∑ j, T (fun x => p (a • x)) j x + rep x * p (a • x) ^ 2 + -1 * (att x * p (a • x) ^ 2) ≤ a ^ 2 / 2 * ∑ i, T p i (a • x) + a * (rep (a • x) * p (a • x) ^ 2)
  have r:rep x=a*rep (a•x):=by
   simp only [rep,Pi.smul_apply,←smul_sub,norm_smul,Real.norm_of_nonneg ha.le,mul_inv,mul_add,mul_inv_cancel_left₀ ha.ne']
  have z:0≤att x*p (a•x)^2:=by unfold att;/-> ⊢ 0 ≤ (∑ j, (14 * ‖yy RS j x‖⁻¹ + 5 * ‖yy RB j x‖⁻¹)) * p (a • x) ^ 2 -/ positivity
  simp only [T,d,Fin.sum_univ_three,r];linarith only [z]
 --> e : (H fun x => p (a • x)) ≤ c * ((a ^ 2 / 2 * ∑ i, ∫ (x : X), T p i x) + a * mean rep p)
 rw [C (fun x=>p x^2),h.2.2.2] at v
 --> v : E0 * (c * 1) ≤ H fun x => p (a • x)
 exact le_of_mul_le_mul_left (by unfold K;linarith) c0
lemma near {e:ℝ} (h:0<e):∃p,M.IsState p ∧ M.energy p≤M.groundEnergy+e := by
 obtain ⟨_,⟨p,s,rfl⟩,l⟩:=Real.lt_sInf_add_pos (Set.Nonempty.image M.energy (s:={p|M.IsState p}) ex) h
 --> p : (Fin 3 → Space) → ℝ;  s : p ∈ {p | M.IsState p}
 --> l : M.energy p < sInf (M.energy '' {p | M.IsState p}) + e
 exact ⟨p,s,l.le⟩
lemma Eneg:E0≤0 := by
 obtain ⟨p,h⟩:=ex
 have c:Continuous fun a:ℝ=>a^2/2*K p+a*mean rep p:=by fun_prop
 simpa using ge_of_tendsto ((c.tendsto 0).mono_left (nhdsWithin_le_nhds (s:=Set.Ioi 0))) (eventually_nhdsWithin_of_forall (sc h))
lemma KB (s:M.IsState p) (e:H p≤0.01):K p≤4333 ∧ (∫x,T p 2 x)≤2694.6 ∧ (∫x,T p 0 x)+(∫x,T p 1 x)≤3573.7 := by
 have h:=te s
 --> h : Te p
 have Z (l:Fin 3→ℝ) (hl:∀j,0<l j):2*mean att p≤19*∑j,(l j+(l j)⁻¹*∫x,T p j x):=by
  choose v A B using fun R j=>fat (f:=fun _=>1) h (YY R j) contDiff_const (by simp) fun a ha=>L (g:=fun _=>0) h (YY R j) ha contDiff_const (by simp) continuous_const (by simp [D]) (l j) (hl j)
  --> v : Space → Fin 3 → ℝ;  A : ∀ (R : Space) (j : Fin 3), I (fun x => 1 * ‖yy R j x‖⁻¹ * p x ^ 2) (v R j)
  --> B : ∀ (R : Space) (j : Fin 3), 2 * v R j ≤ mean (fun x => 0) p + l j * mean (fun x => 1) p + (l j)⁻¹ * ∫ (x : X), 1 * T p j x
  have i:=h.v.1.le (isum fun j=>((A RS j).m 14).add ((A RB j).m 5)) fun x=>by simp only [att,Fin.sum_univ_three];/-> x : X  ⊢ (14 * ‖yy RS 0 x‖⁻¹ + 5 * ‖yy RB 0 x‖⁻¹ + (14 * ‖yy RS 1 x‖⁻¹ + 5 * ‖yy RB 1 x‖⁻¹) + (14 * ‖yy RS 2 x‖⁻¹ + 5 * ‖yy RB 2 x‖⁻¹)) * p x ^ 2 ≤ 14 * (1 * ‖yy RS 0 x‖⁻¹ * p x ^ 2) + 5 * (1 * ‖yy RB 0 x‖⁻¹ * p x ^ 2) + (14 * (1 * ‖yy RS 1 x‖⁻¹ * p x ^ 2) + 5 * (1 * ‖yy RB 1 x‖⁻¹ * p x ^ 2)) + (14 * (1 * ‖yy RS 2 x‖⁻¹ * p x ^ 2) + 5 * (1 * ‖yy RB 2 x‖⁻¹ * p x ^ 2)) -/ linarith
  --> i : mean att p ≤ ∑ i, (14 * v RS i + 5 * v RB i)
  simp only [mean,one_mul,zero_mul,integral_zero,s.2.2.2] at B
  --> B : ∀ (R : Space) (j : Fin 3), 2 * v R j ≤ 0 + l j * 1 + (l j)⁻¹ * ∫ (x : X), T p j x
  simp only [Fin.sum_univ_three] at i ⊢
  --> i : mean att p ≤ 14 * v RS 0 + 5 * v RB 0 + (14 * v RS 1 + 5 * v RB 1) + (14 * v RS 2 + 5 * v RB 2)
  --> ⊢ 2 * mean att p ≤ 19 * ((l 0 + (l 0)⁻¹ * ∫ (x : X), T p 0 x) + (l 1 + (l 1)⁻¹ * ∫ (x : X), T p 1 x) + (l 2 + (l 2)⁻¹ * ∫ (x : X), T p 2 x))
  linarith [B RS 0,B RS 1,B RS 2,B RB 0,B RB 1,B RB 2]
 have A:=Z (fun _=>38) (by simp)
 --> A : 2 * mean att p ≤ 19 * ∑ j, (38 + 38⁻¹ * ∫ (x : X), T p j x)
 have B:=Z ![19,19,52] (by intro j;/-> j : Fin 3  ⊢ 0 < ![19, 19, 52] j -/ fin_cases j <;> simp)
 --> B : 2 * mean att p ≤ 19 * ∑ j, (![19, 19, 52] j + (![19, 19, 52] j)⁻¹ * ∫ (x : X), T p j x)
 have C:=Z ![42,42,19] (by intro j;/-> j : Fin 3  ⊢ 0 < ![42, 42, 19] j -/ fin_cases j <;> simp)
 --> C : 2 * mean att p ≤ 19 * ∑ j, (![42, 42, 19] j + (![42, 42, 19] j)⁻¹ * ∫ (x : X), T p j x)
 simp only [H,K,Fin.sum_univ_three,Matrix.cons_val] at A B C e ⊢
 --> A : 2 * mean att p ≤ 19 * ((38 + 38⁻¹ * ∫ (x : X), T p 0 x) + (38 + 38⁻¹ * ∫ (x : X), T p 1 x) + (38 + 38⁻¹ * ∫ (x : X), T p 2 x))
 --> B : 2 * mean att p ≤ 19 * ((19 + 19⁻¹ * ∫ (x : X), T p 0 x) + (19 + 19⁻¹ * ∫ (x : X), T p 1 x) + (52 + 52⁻¹ * ∫ (x : X), T p 2 x))
 --> C : 2 * mean att p ≤ 19 * ((42 + 42⁻¹ * ∫ (x : X), T p 0 x) + (42 + 42⁻¹ * ∫ (x : X), T p 1 x) + (19 + 19⁻¹ * ∫ (x : X), T p 2 x))
 --> e : 2⁻¹ * (((∫ (x : X), T p 0 x) + ∫ (x : X), T p 1 x) + ∫ (x : X), T p 2 x) + mean rep p + -1 * mean att p ≤ 1e-2
 --> ⊢ ((∫ (x : X), T p 0 x) + ∫ (x : X), T p 1 x) + ∫ (x : X), T p 2 x ≤ 4333 ∧ …
 refine ⟨?_,?_,?_⟩ <;> linarith [R0 p]
def sp (a:ℝ) (j) (x:X):=spike a ‖yy RB j x‖
lemma spe (a j x):sp a j x=3*a^2/(4*Real.pi)*U a j x^5:=by unfold sp spike U u;/-> ⊢ 3 * a ^ 2 / (4 * Real.pi * √(‖yy RB j x‖ ^ 2 + a ^ 2) ^ 5) = 3 * a ^ 2 / (4 * Real.pi) * (√(‖yy RB j x‖ ^ 2 + a ^ 2))⁻¹ ^ 5 -/ ring
lemma spc (ha:0<a) (j):Continuous (sp a j):=by
 rw [funext (spe a j)];/-> ⊢ Continuous fun x => 3 * a ^ 2 / (4 * Real.pi) * U a j x ^ 5 -/ exact continuous_const.mul (((YY RB j).us ha).continuous.pow 5)
lemma lap (h:Te p) (ha:0<a) (j):I (fun x=>∑k,D (U a j) j k x*p x*D p j k x) (2*Real.pi*mean (sp a j) p) := by
 have y:=YY RB j
 --> y : Y j (yy RB j)
 have s:=y.us ha
 --> s : Sm (u a (yy RB j))
 have A:=((h.A (spc ha j)).m (2*Real.pi)).add ((isum fun k=>ibp h (s.mul (s.mul (s.mul (y.ks k)))) j k).m (-1/2))
 --> A : I (fun x => 2 * Real.pi * (sp a j x * p x ^ 2) + -1 / 2 * ∑ i, (D (fun x => u a (yy RB j) x * (u a (yy RB j) x * (u a (yy RB j) x * (yy RB j x).ofLp i))) j i x * p x ^ 2 + 2 * (u a (yy RB j) x * (u a (yy RB j) x * (u a (yy RB j) x * (yy RB j x).ofLp i))) * p x * D p j i x)) (2 * Real.pi * mean (sp a j) p + -1 / 2 * ∑ i, 0)
 simp only [Finset.sum_const_zero,mul_zero,add_zero] at A
 --> A : I (fun x => 2 * Real.pi * (sp a j x * p x ^ 2) + -1 / 2 * ∑ x_1, (D (fun x => u a (yy RB j) x * (u a (yy RB j) x * (u a (yy RB j) x * (yy RB j x).ofLp x_1))) j x_1 x * p x ^ 2 + 2 * (u a (yy RB j) x * (u a (yy RB j) x * (u a (yy RB j) x * (yy RB j x).ofLp x_1))) * p x * D p j x_1 x)) (2 * Real.pi * mean (sp a j) p)
 refine A.c fun x=>?_
 --> x : X
 --> ⊢ 2 * Real.pi * (sp a j x * p x ^ 2) + -1 / 2 * ∑ x_1, (D (fun x => u a (yy RB j) x * (u a (yy RB j) x * (u a (yy RB j) x * (yy RB j x).ofLp x_1))) j x_1 x * p x ^ 2 + 2 * (u a (yy RB j) x * (u a (yy RB j) x * (u a (yy RB j) x * (yy RB j x).ofLp x_1))) * p x * D p j x_1 x) = …
 have e:Real.pi*sp a j x=3/4*a^2*u a (yy RB j) x^5:=by rw [spe];unfold U;/-> ⊢ Real.pi * (3 * a ^ 2 / (4 * Real.pi) * u a (yy RB j) x ^ 5) = 3 / 4 * a ^ 2 * u a (yy RB j) x ^ 5 -/ field_simp
 simp only [U,dm s (s.mul (s.mul (y.ks _))),dm s (s.mul (y.ks _)),dm s (y.ks _),y.dk,y.du ha]
 have q:=ue ha (yy RB j) x
 --> q : u a (yy RB j) x ^ 2 * (∑ k, (yy RB j x).ofLp k ^ 2 + a ^ 2) = 1  ⊢ (long)
 simp only [Fin.sum_univ_three] at q ⊢
 --> q : u a (yy RB j) x ^ 2 * ((yy RB j x).ofLp 0 ^ 2 + (yy RB j x).ofLp 1 ^ 2 + (yy RB j x).ofLp 2 ^ 2 + a ^ 2) = 1
 --> ⊢ (long)
 linear_combination 2*p x^2*e+3/2*p x^2*u a (yy RB j) x^3*q
set_option maxHeartbeats 2000000 in
lemma key (s:M.IsState p) (ha:0<a) (e:H p≤0.01) {t:ℝ} (t0:0<t) (o:Fin 3→ℝ) (oo:∀j,o j=0∨o j=1) (oe:o 0=o 1):
 t*(2*Real.pi*(∑j,o j*mean (sp a j) p)-2166*∑j,o j*mean (U a j) p)≤H p-E0+t^2*((3*a⁻¹)^2*(5000-E0)+3*a⁻¹^4) := by
 have h:=te s
 --> h : Te p
 have S (j):Sm (U a j):=(YY RB j).us ha
 have o0 (j):0≤o j:=by rcases oo j with h|h <;> simp [h]
 have o1 (j):o j≤1:=by rcases oo j with h|h <;> simp [h]
 have O (j):Sm fun x=>o j*U a j x:=contDiff_const.mul (S j)
 let w x:=o 0*U a 0 x+o 1*U a 1 x+o 2*U a 2 x
 have W:Sm fun x=>1-t*w x:=contDiff_const.sub (contDiff_const.mul (((O 0).add (O 1)).add (O 2)))
 have d (j k x):D (fun x=>1-t*w x) j k x= -(t*(o j*D (U a j) j k x)):=by
  rw [(dl W j k x).unique ((((((dl (S 0) j k x).const_mul (o 0)).add ((dl (S 1) j k x).const_mul (o 1))).add ((dl (S 2) j k x).const_mul (o 2))).const_mul t).const_sub 1),←Fin.sum_univ_three (fun i=>o i*D (U a i) j k x),Fintype.sum_eq_single j fun i n=>by rw [dz n ha k x,mul_zero]]
 have q:=h.mul W
 --> q : Te fun x => (1 - t * w x) * p x
 have V:=vari q fun i j m n x=>by
  --> i j : Fin 3;  m : i ≠ j;  n : ↑i < 2 ↔ ↑j < 2;  x : Fin 3 → Space
  --> ⊢ (1 - t * w (x ∘ ⇑(Equiv.swap i j))) * p (x ∘ ⇑(Equiv.swap i j)) = -((1 - t * w x) * p x)
  rw [s.2.2.1 i j m n x,sw m n]
  --> ⊢ (1 - t * w (x ∘ ⇑(Equiv.swap 0 1))) * -p x = -((1 - t * w x) * p x)
  have:w (x∘Equiv.swap 0 1)=w x:=by
   change o 0*U a 1 x+o 1*U a 0 x+o 2*U a 2 x=_
   --> ⊢ o 0 * U a 1 x + o 1 * U a 0 x + o 2 * U a 2 x = w x
   simp only [w,oe];/-> ⊢ o 1 * U a 1 x + o 1 * U a 0 x + o 2 * U a 2 x = o 1 * U a 0 x + o 1 * U a 1 x + o 2 * U a 2 x -/ ring
  rw [this];/-> ⊢ (1 - t * w x) * -p x = -((1 - t * w x) * p x) -/ ring
 --> V : E0 * ∫ (x : X), ((1 - t * w x) * p x) ^ 2 ≤ H fun x => (1 - t * w x) * p x
 choose v A B using C2 h ha
 --> v : Space → Fin 3 → Fin 3 → ℝ
 --> A : ∀ (R : Space) (i j : Fin 3), I (fun x => U a i x * ‖yy R j x‖⁻¹ * p x ^ 2) (v R i j)
 --> B : ∀ (R : Space) (i j : Fin 3), 2 * v R i j ≤ (if i = j then 76 else 19) * mean (U a i) p + 19⁻¹ * ∫ (x : X), U a i x * T p j x
 have J:=isum fun i=>((isum fun j=>(((A RS i j).m 28).add ((A RB i j).m 10)).add ((ii (h.t (S i).continuous j)).m (-1))).add ((lap h ha i).m (-1))).m (o i)
 --> J : I (fun x => ∑ i, o i * (∑ i_1, (28 * (U a i x * ‖yy RS i_1 x‖⁻¹ * p x ^ 2) + 10 * (U a i x * ‖yy RB i_1 x‖⁻¹ * p x ^ 2) + -1 * (U a i x * T p i_1 x)) + -1 * ∑ k, D (U a i) i k x * p x * D p i k x)) (∑ i, o i * (∑ i_1, (28 * v RS i i_1 + 10 * v RB i i_1 + -1 * ∫ (x : X), U a i x * T p i_1 x) + -1 * (2 * Real.pi * mean (sp a i) p)))
 have Z:=((((isum h.K).add h.r).add (h.n.m (-E0))).m ((3*a⁻¹)^2)).add (h.n.m (3*a⁻¹^4))
 --> Z : I (fun x => (3 * a⁻¹) ^ 2 * (∑ i, T p i x + rep x * p x ^ 2 + -E0 * p x ^ 2) + 3 * a⁻¹ ^ 4 * p x ^ 2) ((3 * a⁻¹) ^ 2 * ((∑ i, ∫ (x : X), T p i x) + mean rep p + -E0 * ∫ (x : X), p x ^ 2) + 3 * a⁻¹ ^ 4 * ∫ (x : X), p x ^ 2)
 have F:=(q.h.add (q.n.m (-E0))).le (((h.h.add (h.n.m (-E0))).add (J.m t)).add (Z.m (t^2))) fun x=>by
  --> x : X  ⊢ (long)
  have ub (j):U a j x≤a⁻¹:=inv_anti₀ ha (Real.le_sqrt_of_sq_le (by nlinarith [sq_nonneg ‖yy RB j x‖]))
  have un (j):0≤o j*U a j x:=mul_nonneg (o0 j) (u0 ..)
  have uc (j):o j*U a j x≤a⁻¹:=(mul_le_of_le_one_left (u0 ..) (o1 j)).trans (ub j)
  have w0:0≤w x:=add_nonneg (add_nonneg (un 0) (un 1)) (un 2)
  have w1:0≤(3*a⁻¹)^2-w x^2:=sub_nonneg.2 (pow_le_pow_left₀ w0 (by unfold w;linarith only [uc 0,uc 1,uc 2]) 2)
  have r:0≤rep x-E0:=by linarith only [r0 x,Eneg]
  have k (j):T (fun x=>(1-t*w x)*p x) j x≤(1-2*t*w x+2*t^2*(3*a⁻¹)^2)*T p j x-2*t*o j*(∑k,D (U a j) j k x*p x*D p j k x)+2*t^2*a⁻¹^4*p x^2:=by
   have b:T (U a j) j x≤a⁻¹^4:=by
    refine le_trans ?_ (pow_le_pow_left₀ (u0 ..) (ub j) 4)
    --> ⊢ T (U a j) j x ≤ u a (yy RB j) x ^ 4
    have:=mul_le_mul_of_nonneg_right (u1 ha (yy RB j) x) (sq_nonneg (U a j x^2))
    --> this : (u a (yy RB j) x ^ 2 * ∑ k, (yy RB j x).ofLp k ^ 2) * (U a j x ^ 2) ^ 2 ≤ 1 * (U a j x ^ 2) ^ 2
    simp only [T,U,(YY RB j).du ha,Fin.sum_univ_three] at this ⊢;/-> this : u a (yy RB j) x ^ 2 * ((yy RB j x).ofLp 0 ^ 2 + (yy RB j x).ofLp 1 ^ 2 + (yy RB j x).ofLp 2 ^ 2) * (u a (yy RB j) x ^ 2) ^ 2 ≤ 1 * (u a (yy RB j) x ^ 2) ^ 2  ⊢ (-(u a (yy RB j) x ^ 3 * (yy RB j x).ofLp 0)) ^ 2 + (-(u a (yy RB j) x ^ 3 * (yy RB j x).ofLp 1)) ^ 2 + (-(u a (yy RB j) x ^ 3 * (yy RB j x).ofLp 2)) ^ 2 ≤ u a (yy RB j) x ^ 4 -/ linarith only [this]
   have b:=(mul_le_of_le_one_left (by unfold T;positivity) (pow_le_one₀ (n:=2) (o0 j) (o1 j))).trans b
   --> b : o j ^ 2 * T (U a j) j x ≤ a⁻¹ ^ 4
   have b:=mul_le_mul_of_nonneg_right b (sq_nonneg (t*p x))
   --> b : o j ^ 2 * T (U a j) j x * (t * p x) ^ 2 ≤ a⁻¹ ^ 4 * (t * p x) ^ 2
   have c:=fun k=>add_nonneg (sq_nonneg (t*(w x*D p j k x-o j*D (U a j) j k x*p x))) (mul_nonneg w1 (mul_nonneg zero_le_two (sq_nonneg (t*D p j k x))))
   --> c : ∀ (k : Fin 3), 0 ≤ (t * (w x * D p j k x - o j * D (U a j) j k x * p x)) ^ 2 + ((3 * a⁻¹) ^ 2 - w x ^ 2) * (2 * (t * D p j k x) ^ 2)
   simp only [T,dm W h.s,d,Fin.sum_univ_three] at b ⊢
   --> b : o j ^ 2 * (D (U a j) j 0 x ^ 2 + D (U a j) j 1 x ^ 2 + D (U a j) j 2 x ^ 2) * (t * p x) ^ 2 ≤ a⁻¹ ^ 4 * (t * p x) ^ 2
   --> ⊢ (long)
   linarith only [b,c 0,c 1,c 2]
  have a0:0≤att x:=by unfold att;/-> ⊢ 0 ≤ ∑ j, (14 * ‖yy RS j x‖⁻¹ + 5 * ‖yy RB j x‖⁻¹) -/ positivity
  have z:0≤((rep x-E0)*(2*t*w x+t^2*((3*a⁻¹)^2-w x^2))+att x*t^2*w x^2)*p x^2:=by positivity
  simp only [Fin.sum_univ_three,att,w] at k z ⊢
  --> k : ∀ (j : Fin 3), T (fun x => (1 - t * (o 0 * U a 0 x + o 1 * U a 1 x + o 2 * U a 2 x)) * p x) j x ≤ (1 - 2 * t * (o 0 * U a 0 x + o 1 * U a 1 x + o 2 * U a 2 x) + 2 * t ^ 2 * (3 * a⁻¹) ^ 2) * T p j x - 2 * t * o j * (D (U a j) j 0 x * p x * D p j 0 x + D (U a j) j 1 x * p x * D p j 1 x + D (U a j) j 2 x * p x * D p j 2 x) + 2 * t ^ 2 * a⁻¹ ^ 4 * p x ^ 2
  --> z : 0 ≤ ((rep x - E0) * (2 * t * (o 0 * U a 0 x + o 1 * U a 1 x + o 2 * U a 2 x) + t ^ 2 * ((3 * a⁻¹) ^ 2 - (o 0 * U a 0 x + o 1 * U a 1 x + o 2 * U a 2 x) ^ 2)) + (14 * ‖yy RS 0 x‖⁻¹ + 5 * ‖yy RB 0 x‖⁻¹ + (14 * ‖yy RS 1 x‖⁻¹ + 5 * ‖yy RB 1 x‖⁻¹) + (14 * ‖yy RS 2 x‖⁻¹ + 5 * ‖yy RB 2 x‖⁻¹)) * t ^ 2 * (o 0 * U a 0 x + o 1 * U a 1 x + o 2 * U a 2 x) ^ 2) * p x ^ 2
  --> ⊢ (long)
  linear_combination z+(k 0+k 1+k 2)/2
 --> F : (H fun x => (1 - t * w x) * p x) + -E0 * ∫ (x : X), ((1 - t * w x) * p x) ^ 2 ≤ (H p + -E0 * ∫ (x : X), p x ^ 2) + t * ∑ i, o i * (∑ i_1, (28 * v RS i i_1 + 10 * v RB i i_1 + -1 * ∫ (x : X), U a i x * T p i_1 x) + -1 * (2 * Real.pi * mean (sp a i) p)) + t ^ 2 * ((3 * a⁻¹) ^ 2 * ((∑ i, ∫ (x : X), T p i x) + mean rep p + -E0 * ∫ (x : X), p x ^ 2) + 3 * a⁻¹ ^ 4 * ∫ (x : X), p x ^ 2)
 have kb:=(KB s e).1
 --> kb : K p ≤ 4333
 have rb:K p+mean rep p≤5000:=by unfold H at e;/-> e : 2⁻¹ * K p + mean rep p + -1 * mean att p ≤ 1e-2 -/ linarith only [e,kb,h.v.2,s.2.2.2]
 have b (i):(∑j,(28*v RS i j+10*v RB i j-∫x,U a i x*T p j x))≤2166*mean (U a i) p:=by
  have c:(∑j,if i=j then (76:ℝ) else 19)=114:=by rw [Fin.sum_univ_three];/-> ⊢ (((if i = 0 then 76 else 19) + if i = 1 then 76 else 19) + if i = 2 then 76 else 19) = 114 -/ fin_cases i <;> norm_num [Fin.ext_iff]
  simp only [Fin.sum_univ_three] at c ⊢
  --> c : (((if i = 0 then 76 else 19) + if i = 1 then 76 else 19) + if i = 2 then 76 else 19) = 114
  --> ⊢ (28 * v RS i 0 + 10 * v RB i 0 - ∫ (x : X), U a i x * T p 0 x) + (28 * v RS i 1 + 10 * v RB i 1 - ∫ (x : X), U a i x * T p 1 x) + (28 * v RS i 2 + 10 * v RB i 2 - ∫ (x : X), U a i x * T p 2 x) ≤ 2166 * mean (U a i) p
  linear_combination 19*mean (U a i) p*c+14*(B RS i 0+B RS i 1+B RS i 2)+5*(B RB i 0+B RB i 1+B RB i 2)
 have b:=fun i=>mul_le_mul_of_nonneg_right (b i) (mul_nonneg t0.le (o0 i))
 --> b : ∀ (i : Fin 3), (∑ j, …) * (t * o i) ≤ 2166 * mean (U a i) p * (t * o i)
 have c:=mul_le_mul_of_nonneg_right rb (sq_nonneg (t*3*a⁻¹))
 --> c : (K p + mean rep p) * (t * 3 * a⁻¹) ^ 2 ≤ 5000 * (t * 3 * a⁻¹) ^ 2
 simp only [K,Fin.sum_univ_three,s.2.2.2] at F b c ⊢
 --> b : ∀ (i : Fin 3), ((28 * v RS i 0 + 10 * v RB i 0 - ∫ (x : X), U a i x * T p 0 x) + (28 * v RS i 1 + 10 * v RB i 1 - ∫ (x : X), U a i x * T p 1 x) + (28 * v RS i 2 + 10 * v RB i 2 - ∫ (x : X), U a i x * T p 2 x)) * (t * o i) ≤ 2166 * mean (U a i) p * (t * o i)
 --> c : ((((∫ (x : X), T p 0 x) + ∫ (x : X), T p 1 x) + ∫ (x : X), T p 2 x) + mean rep p) * (t * 3 * a⁻¹) ^ 2 ≤ 5000 * (t * 3 * a⁻¹) ^ 2
 --> ⊢ t * (2 * Real.pi * (o 0 * mean (sp a 0) p + o 1 * mean (sp a 1) p + o 2 * mean (sp a 2) p) - 2166 * (o 0 * mean (U a 0) p + o 1 * mean (U a 1) p + o 2 * mean (U a 2) p)) ≤ …
 linarith only [F,b 0,b 1,b 2,c,V]
lemma bd (ha:0<a):∃e>0,∀p,M.IsState p→M.energy p≤M.groundEnergy+e→mean (spinSum 2 fun y=>spike a ‖y-RB‖) p∈Set.Icc (-17897) 29148 := by
 obtain ⟨t,t0,l⟩:=exists_pos_mul_lt one_pos ((3*a⁻¹)^2*(5000-E0)+3*a⁻¹^4)
 --> t : ℝ;  t0 : 0 < t;  l : ((3 * a⁻¹) ^ 2 * (5000 - E0) + 3 * a⁻¹ ^ 4) * t < 1
 refine ⟨min t 0.01,by positivity,fun p s e=>?_⟩
 --> p : (Fin 3 → Space) → ℝ;  s : M.IsState p;  e : M.energy p ≤ M.groundEnergy + min t 1e-2
 have h:=te s
 --> h : Te p
 have e:H p-E0≤ min t 0.01:=by unfold E0;/-> ⊢ H p - (M.groundEnergy - nuclearRepulsion nuclei) ≤ min t 1e-2 -/ linarith [en s]
 rw [le_min_iff] at e
 --> e : H p - E0 ≤ t ∧ H p - E0 ≤ 1e-2
 have he:H p≤0.01:=by linarith [Eneg,e.2]
 have k (o:Fin 3→ℝ) (x:∀j,o j=0∨o j=1) (y:o 0=o 1):2*Real.pi*(∑j,o j*mean (sp a j) p)-2166*∑j,o j*mean (U a j) p≤2:=le_of_mul_le_mul_left (by linarith [key s ha he t0 o x y,e.1,mul_lt_mul_of_pos_left l t0]) t0
 have m (i) (l:ℝ) (hl:0<l):2*mean (U a i) p≤l+l⁻¹*∫x,T p i x:=by
  simpa [mean,s.2.2.2] using L (f:=fun _=>1) (g:=fun _=>0) h (YY RB i) ha contDiff_const (by simp) continuous_const (by simp [D]) l hl
 have k1:=k ![1,1,0] (by intro j;fin_cases j <;> simp) rfl
 --> k1 : 2 * Real.pi * ∑ j, ![1, 1, 0] j * mean (sp a j) p - 2166 * ∑ j, ![1, 1, 0] j * mean (U a j) p ≤ 2
 have k2:=k ![0,0,1] (by intro j;fin_cases j <;> simp) rfl
 --> k2 : 2 * Real.pi * ∑ j, ![0, 0, 1] j * mean (sp a j) p - 2166 * ∑ j, ![0, 0, 1] j * mean (U a j) p ≤ 2
 simp only [Fin.sum_univ_three,Matrix.cons_val] at k1 k2
 --> k1 : 2 * Real.pi * (1 * mean (sp a 0) p + 1 * mean (sp a 1) p + 0 * mean (sp a 2) p) - 2166 * (1 * mean (U a 0) p + 1 * mean (U a 1) p + 0 * mean (U a 2) p) ≤ 2
 --> k2 : 2 * Real.pi * (0 * mean (sp a 0) p + 0 * mean (sp a 1) p + 1 * mean (sp a 2) p) - 2166 * (0 * mean (U a 0) p + 0 * mean (U a 1) p + 1 * mean (U a 2) p) ≤ 2
 obtain ⟨_,q,r⟩:=KB s he
 --> left✝ : K p ≤ 4333;  q : ∫ (x : X), T p 2 x ≤ 2694.6
 --> r : (∫ (x : X), T p 0 x) + ∫ (x : X), T p 1 x ≤ 3573.7
 have b:Real.pi*(mean (sp a 0) p+mean (sp a 1) p)≤91566:=by linarith [m 0 42 (by simp),m 1 42 (by simp)]
 have c:Real.pi*mean (sp a 2) p≤56222:=by linarith [m 2 52 (by simp)]
 have b:mean (sp a 0) p+mean (sp a 1) p≤29148:=by nlinarith only [b,Real.pi_gt_d4]
 have c:mean (sp a 2) p≤17897:=by nlinarith only [c,Real.pi_gt_d4]
 have A:=fun j=>h.A (spc ha j)
 --> A : ∀ (j : Fin 3), I (fun x => sp a j x * p x ^ 2) (mean (sp a j) p)
 have n (j):0≤ mean (sp a j) p:=by unfold mean sp spike;/-> ⊢ 0 ≤ ∫ (x : Fin 3 → Space), 3 * a ^ 2 / (4 * Real.pi * √(‖yy RB j x‖ ^ 2 + a ^ 2) ^ 5) * p x ^ 2 -/ positivity
 have z:mean (spinSum 2 fun y=>spike a ‖y-RB‖) p=_:=((((A 0).add (A 1)).add ((A 2).m (-1))).c fun x=>by rw [spinSum,Fin.sum_univ_three];simp [sp,yy];ring).2
 --> z : mean (spinSum 2 fun y => spike a ‖y - RB‖) p = mean (sp a 0) p + mean (sp a 1) p + -1 * mean (sp a 2) p
 rw [z];/-> ⊢ mean (sp a 0) p + mean (sp a 1) p + -1 * mean (sp a 2) p ∈ Set.Icc (-17897) 29148 -/ constructor <;> linarith only [b,c,n 0,n 1,n 2]
def gv (a:ℝ):=M.groundValue (mean (spinSum 2 fun y=>spike a ‖y-RB‖))
lemma gb (ha:0<a):-17897≤gv a ∧ gv a≤29148 := by
 obtain ⟨e,e0,h⟩:=bd ha
 --> e : ℝ;  e0 : e > 0
 --> h : ∀ (p : (Fin 3 → Space) → ℝ), M.IsState p → M.energy p ≤ M.groundEnergy + e → mean (spinSum 2 fun y => spike a ‖y - RB‖) p ∈ Set.Icc (-17897) 29148
 have z (S:Set ℝ) (m:-17897∈S) (b:∀x∈S,x≤29148):-17897≤ sSup S ∧ sSup S≤29148:=⟨le_csSup ⟨_,b⟩ m,csSup_le ⟨_,m⟩ b⟩
 refine z _ ⟨e,e0,fun p s l=>(Set.mem_Icc.1 (h p s l)).1⟩ ?_
 --> ⊢ ∀ x ∈ {a_1 | ∃ ε > 0, ∀ (ψ : (Fin 3 → Space) → ℝ), M.IsState ψ → M.energy ψ ≤ M.groundEnergy + ε → a_1 ≤ mean (spinSum 2 fun y => spike a ‖y - RB‖) ψ}, x ≤ 29148
 rintro x ⟨d,d0,g⟩
 --> x d : ℝ;  d0 : d > 0
 --> g : ∀ (ψ : (Fin 3 → Space) → ℝ), M.IsState ψ → M.energy ψ ≤ M.groundEnergy + d → x ≤ mean (spinSum 2 fun y => spike a ‖y - RB‖) ψ
 obtain ⟨p,s,l⟩:=near (lt_min e0 d0)
 --> p : (Fin 3 → Space) → ℝ;  s : M.IsState p;  l : M.energy p ≤ M.groundEnergy + min e d
 exact (g p s (by linarith [min_le_right e d])).trans (Set.mem_Icc.1 (h p s (by linarith [min_le_left e d]))).2
theorem main : Facts → Claim (-17897) ∧ ¬Claim (29148.1) := by
 intro _
 --> a✝ : Facts
 have A:∀ᶠ a in 𝓝[>] 0,-17897≤gv a:=eventually_nhdsWithin_of_forall fun a h=>(gb h).1
 have B:∀ᶠ a in 𝓝[>] 0,gv a≤29148:=eventually_nhdsWithin_of_forall fun a h=>(gb h).2
 have C:quantity≤29148:=liminf_le_of_frequently_le B.frequently ⟨_,A⟩
 exact ⟨le_liminf_of_le (IsBoundedUnder.isCoboundedUnder_ge ⟨_,B⟩) A,by unfold Claim;/-> ⊢ ¬29148.1 ≤ quantity -/ linarith⟩
end
```
